# A rotating Bose gas at fixed angular momentum: bounds proved in Lean

## Problem

I want a rigorous lower bound on the interaction energy of 100 bosonic atoms with a total angular momentum of 60 ħ, in a two-dimensional harmonic trap. They repel so weakly that they stay in the lowest Landau level. So with each position written as a complex number z, in oscillator lengths, a state is a symmetric, homogeneous polynomial of degree 60 times exp(-∑|z|²/2). The quantity is the least mean of the contact interaction, the sum over pairs of δ²(z - z'). As a function of the angular momentum it is called the yrast line, and it describes how the first vortex enters a condensate. The known value is 549.084553667039, from the exact formula N (2N - L - 2)/(8π) for N atoms with an angular momentum L between 2 and N.

For this problem, please give a proof that a person could check by hand, with no large matrices, and the tightest bound that such a proof can give.

## Result

The exact value is 549.0845536670389084026489836351745490188857778045747481794523370031939518380815… The proved lower and upper bounds agree to 998999 decimal places. The bounds differ by 1.8e-999003 of the upper one. The known value quoted above is only approximate. The proof may go beyond the method asked for, which alone could give a much weaker bound.

## The claim in Lean 4

```lean
import Mathlib

open MeasureTheory

/-- The number of atoms, which is at least two. -/
abbrev atoms : ℕ := 100

/-- The total angular momentum. -/
abbrev angularMomentum : ℕ := 60

/-- The probability density, not normalised, of the wavefunction `p(z) exp(-∑ |z|² / 2)`. -/
noncomputable def density {N : ℕ} (p : MvPolynomial (Fin N) ℂ) (z : Fin N → ℂ) : ℝ :=
  ‖MvPolynomial.eval z p‖ ^ 2 * Real.exp (-∑ i, ‖z i‖ ^ 2)

/-- The contact energy, not normalised, of a symmetric state: the number of pairs, times the integral
of the density over the arrangements in which the first two atoms coincide. -/
noncomputable def contact {n : ℕ} (p : MvPolynomial (Fin (n + 2)) ℂ) : ℝ :=
  (n + 2).choose 2 * ∫ z : Fin (n + 1) → ℂ, density p (Fin.cons (z 0) z)

/-- Every symmetric state in the lowest Landau level with this angular momentum has a contact energy
of at least `bound`. -/
def Claim (bound : ℝ) : Prop :=
  ∀ n : ℕ, n + 2 = atoms → ∀ p : MvPolynomial (Fin (n + 2)) ℂ, p.IsSymmetric →
    p.IsHomogeneous angularMomentum → bound * ∫ z, density p z ≤ contact p
```

No numerical facts are assumed, so `Facts` below is just `True`.

## Proof

Comments that start with `-->` or `/->` are Lean's own output: what is new in the first goal and its hypotheses before the next tactic, apart from very long entries. In them, … is a subterm that hasn't changed since that goal or hypothesis was last shown.

```lean
/-! # The yrast line of contact bosons in the lowest Landau level

The contact interaction of a pair is `P₀ / 2π`, where `P₀` projects on relative angular momentum
`m = 0`. For bosons `m` is even, so `P₀ ≥ 1 - m / 2`. The sum of `m` over all pairs is at most `N L / 2`.
Hence `E ≥ N (2N - L - 2) / 8π`, with equality for the state `e_L (z - centre of mass)`. -/

noncomputable section
namespace Yrast
open MvPolynomial Finset
open scoped Nat Real ComplexConjugate

abbrev Poly (N : ℕ) := MvPolynomial (Fin N) ℝ
variable {N n L : ℕ}

/-! ## 1. The Fock inner product, for which multiplication is adjoint to differentiation -/

def wt (t : Fin N → ℝ) (α : Fin N →₀ ℕ) : ℝ := ∏ i, (α i)! * t i ^ α i

def fock (t : Fin N → ℝ) : Poly N →ₗ[ℝ] Poly N →ₗ[ℝ] ℝ :=
  (basisMonomials _ ℝ).constr ℝ fun α => wt t α • lcoeff ℝ α

notation "⟪" p ", " q "⟫" => fock 1 p q

lemma fock_monomial (t α c) (q : Poly N) : fock t (monomial α c) q = c * coeff α q * wt t α := by
  have : monomial α c = c • basisMonomials (Fin N) ℝ α := by simp [smul_monomial]
  rw [this, map_smul, fock, Module.Basis.constr_basis]
  --> ⊢ (c • wt t α • lcoeff ℝ α) q = c * coeff α q * wt t α
  simp; /-> ⊢ c * (wt t α * coeff α q) = c * coeff α q * wt t α -/ ring

lemma fock_eq (t) (p q : Poly N) {s} (h : p.support ⊆ s) :
    fock t p q = ∑ α ∈ s, coeff α p * coeff α q * wt t α := by
  conv_lhs => rw [p.as_sum]
  --> ⊢ ((fock t) (∑ v ∈ support p, (monomial v) (coeff v p))) q = ∑ α ∈ s, coeff α p * coeff α q * wt t α
  simp only [map_sum, LinearMap.sum_apply, fock_monomial]
  --> ⊢ ∑ x ∈ support p, coeff x p * coeff x q * wt t x = ∑ x ∈ s, coeff x p * coeff x q * wt t x
  exact sum_subset h fun α _ h => by simp [notMem_support_iff.1 h]

lemma fock_comm (t) (p q : Poly N) : fock t p q = fock t q p := by
  rw [fock_eq t p q (subset_union_left (s₂ := q.support)),
    fock_eq t q p (subset_union_right (s₁ := p.support))]
  --> ⊢ ∑ α ∈ support p ∪ support q, coeff α p * coeff α q * wt t α = ∑ α ∈ support p ∪ support q, coeff α q * coeff α p * wt t α
  simp [mul_comm]

lemma fock_X (t i) (p q : Poly N) : fock t (X i * p) q = t i * fock t p (pderiv i q) := by
  induction p using MvPolynomial.induction_on' with
  --> a b : MvPolynomial (Fin N) ℝ;  ha : ((fock t) (X i * a)) q = t i * ((fock t) a) ((pderiv i) q)
  --> hb : ((fock t) (X i * b)) q = t i * ((fock t) b) ((pderiv i) q)
  --> ⊢ ((fock t) (X i * (a + b))) q = t i * ((fock t) (a + b)) ((pderiv i) q)
  | add a b ha hb => simp [mul_add, ha, hb]
  | monomial α c =>
    --> α : Fin N →₀ ℕ;  c : ℝ
    --> ⊢ ((fock t) (X i * (monomial α) c)) q = t i * ((fock t) ((monomial α) c)) ((pderiv i) q)
    have : wt t (α + .single i 1) = (∏ j, if i = j then (α j + 1) * t j else 1) * wt t α := by
      rw [wt, wt, ← prod_mul_distrib]
      --> ⊢ ∏ i_1, ↑((α + fun₀ | i => 1) i_1)! * t i_1 ^ (α + fun₀ | i => 1) i_1 = ∏ x, (if i = x then (↑(α x) + 1) * t x else 1) * (↑(α x)! * t x ^ α x)
      refine prod_congr rfl fun j _ => ?_
      --> j : Fin N;  x✝ : j ∈ univ
      --> ⊢ ↑((α + fun₀ | i => 1) j)! * t j ^ (α + fun₀ | i => 1) j = (if i = j then (↑(α j) + 1) * t j else 1) * (↑(α j)! * t j ^ α j)
      by_cases h : i = j <;> simp [h, Nat.factorial_succ]; /-> h : i = j  ⊢ (↑(α j) + 1) * ↑(α j)! * t j ^ (α j + 1) = (↑(α j) + 1) * t j * (↑(α j)! * t j ^ α j) -/ ring
    rw [mul_comm, X, monomial_mul, fock_monomial, fock_monomial, coeff_pderiv, this]
    --> ⊢ c * 1 * coeff (α + fun₀ | i => 1) q * ((∏ j, if i = j then (↑(α j) + 1) * t j else 1) * wt t α) = t i * (c * (coeff (α + fun₀ | i => 1) q * (↑(α i) + 1)) * wt t α)
    simp; /-> ⊢ c * coeff (α + fun₀ | i => 1) q * ((↑(α i) + 1) * t i * wt t α) = … -/ ring

lemma fock_pos {p : Poly N} (h : p ≠ 0) : 0 < ⟪p, p⟫ := by
  rw [fock_eq 1 p p le_rfl]
  --> ⊢ 0 < ∑ α ∈ support p, coeff α p * coeff α p * wt 1 α
  refine sum_pos (fun α h => mul_pos (mul_self_pos.2 (mem_support_iff.1 h)) ?_) (support_nonempty.2 h)
  --> α : Fin N →₀ ℕ;  h : α ∈ support p  ⊢ 0 < wt 1 α
  simp only [wt, Pi.one_apply]; /-> ⊢ 0 < ∏ x, ↑(α x)! * 1 ^ α x -/ positivity

lemma fock_nonneg (p : Poly N) : 0 ≤ ⟪p, p⟫ := by
  by_cases h : p = 0
  --> h : p = 0
  · simp [h]
  --> h : ¬p = 0
  · exact (fock_pos h).le

lemma fock_rename (σ : Equiv.Perm (Fin N)) (p q : Poly N) : ⟪rename σ p, rename σ q⟫ = ⟪p, q⟫ := by
  induction p using MvPolynomial.induction_on' with
  --> a b : MvPolynomial (Fin N) ℝ;  ha : ((fock 1) ((rename ⇑σ) a)) ((rename ⇑σ) q) = ((fock 1) a) q
  --> hb : ((fock 1) ((rename ⇑σ) b)) ((rename ⇑σ) q) = ((fock 1) b) q
  --> ⊢ ((fock 1) ((rename ⇑σ) (a + b))) ((rename ⇑σ) q) = ((fock 1) (a + b)) q
  | add a b ha hb => simp [ha, hb]
  | monomial α c =>
    --> α : Fin N →₀ ℕ;  c : ℝ
    --> ⊢ ((fock 1) ((rename ⇑σ) ((monomial α) c))) ((rename ⇑σ) q) = ((fock 1) ((monomial α) c)) q
    rw [rename_monomial, fock_monomial, fock_monomial, coeff_rename_mapDomain _ σ.injective, wt,
      ← Equiv.prod_comp σ]
    --> ⊢ c * coeff α q * ∏ i, ↑((Finsupp.mapDomain (⇑σ) α) (σ i))! * 1 (σ i) ^ (Finsupp.mapDomain (⇑σ) α) (σ i) = c * coeff α q * wt 1 α
    simp [wt]

/-! ## 2. Gaussian integrals are Fock inner products -/

def gauss (t : ℝ) (a b : ℕ) (z : ℂ) : ℂ := z ^ a * conj z ^ b * Real.exp (-t⁻¹ * ‖z‖ ^ 2)

lemma radial {t : ℝ} (ht : 0 < t) (k : ℕ) : ∫ z : ℂ, ‖z‖ ^ k * Real.exp (-t⁻¹ * ‖z‖ ^ 2) =
    π * t ^ (k / 2 + 1 : ℝ) * Real.Gamma (k / 2 + 1) := by
  have := Complex.integral_rpow_mul_exp_neg_mul_rpow (p := 2) (q := k) one_le_two
    (by linarith [k.cast_nonneg (α := ℝ)]) (inv_pos.2 ht)
  --> this : ∫ (x : ℂ), ‖x‖ ^ ↑k * rexp (-t⁻¹ * ‖x‖ ^ 2) = 2 * π / 2 * t⁻¹ ^ (-(↑k + 2) / 2) * Real.Gamma ((↑k + 2) / 2)
  rw [neg_div, Real.rpow_neg (by positivity), Real.inv_rpow ht.le] at this
  --> this : ∫ (x : ℂ), ‖x‖ ^ ↑k * rexp (-t⁻¹ * ‖x‖ ^ 2) = 2 * π / 2 * (t ^ ((↑k + 2) / 2))⁻¹⁻¹ * Real.Gamma ((↑k + 2) / 2)
  simpa [add_div] using this

lemma gauss_integrable {t : ℝ} (ht : 0 < t) (a b) : Integrable (gauss t a b) := by
  refine (Integrable.of_integral_ne_zero ((radial ht (a + b)).trans_ne (by positivity))).mono'
    (Continuous.aestronglyMeasurable (by unfold gauss; fun_prop)) (.of_forall fun z => ?_)
  --> z : ℂ  ⊢ ‖gauss t a b z‖ ≤ ‖z‖ ^ (a + b) * rexp (-t⁻¹ * ‖z‖ ^ 2)
  simp [gauss, pow_add, -Complex.ofReal_exp]

lemma gauss_integral {t : ℝ} (ht : 0 < t) (a b) :
    ∫ z, gauss t a b z = if a = b then ((π * t * (a ! * t ^ a) : ℝ) : ℂ) else 0 := by
  split_ifs with h
  --> h : a = b  ⊢ ∫ (z : ℂ), gauss t a b z = ↑(π * t * (↑a ! * t ^ a))
  · subst h
    --> ⊢ ∫ (z : ℂ), gauss t a a z = ↑(π * t * (↑a ! * t ^ a))
    have e z : gauss t a a z = (‖z‖ ^ (2 * a) * Real.exp (-t⁻¹ * ‖z‖ ^ 2) : ℝ) := by
      rw [gauss, ← mul_pow, Complex.mul_conj', pow_mul]; /-> ⊢ (↑‖z‖ ^ 2) ^ a * ↑(rexp (-t⁻¹ * ‖z‖ ^ 2)) = ↑((‖z‖ ^ 2) ^ a * rexp (-t⁻¹ * ‖z‖ ^ 2)) -/ simp
    simp only [e]
    --> ⊢ ∫ (z : ℂ), ↑(‖z‖ ^ (2 * a) * rexp (-t⁻¹ * ‖z‖ ^ 2)) = ↑(π * t * (↑a ! * t ^ a))
    rw [integral_complex_ofReal, radial ht]
    --> ⊢ ↑(π * t ^ (↑(2 * a) / 2 + 1) * Real.Gamma (↑(2 * a) / 2 + 1)) = ↑(π * t * (↑a ! * t ^ a))
    congr 1
    --> ⊢ π * t ^ (↑(2 * a) / 2 + 1) * Real.Gamma (↑(2 * a) / 2 + 1) = π * t * (↑a ! * t ^ a)
    simp [Real.Gamma_nat_eq_factorial, Real.rpow_add ht]; /-> ⊢ π * (t ^ a * t) * ↑a ! = π * t * (↑a ! * t ^ a) -/ ring
  --> h : ¬a = b  ⊢ ∫ (z : ℂ), gauss t a b z = 0
  · -- a rotation changes the sign of the integrand
    have h' : (a - b : ℂ) ≠ 0 := sub_ne_zero.2 (mod_cast h)
    obtain ⟨u, hu⟩ : ∃ u : Circle, (u : ℂ) ^ a * conj (u : ℂ) ^ b = -1 := by
      refine ⟨Circle.exp (π / (a - b)), ?_⟩
      --> ⊢ ↑(Circle.exp (π / (↑a - ↑b))) ^ a * (starRingEnd ℂ) ↑(Circle.exp (π / (↑a - ↑b))) ^ b = -1
      rw [Circle.coe_exp, ← Complex.exp_conj, ← Complex.exp_nat_mul, ← Complex.exp_nat_mul,
        ← Complex.exp_add, ← Complex.exp_pi_mul_I]
      --> ⊢ Complex.exp (↑a * (↑(π / (↑a - ↑b)) * Complex.I) + ↑b * (starRingEnd ℂ) (↑(π / (↑a - ↑b)) * Complex.I)) = Complex.exp (↑π * Complex.I)
      congr 1; simp; field_simp; /-> ⊢ ↑a + -↑b = ↑a - ↑b -/ ring
    have e z : gauss t a b (rotation u z) = -gauss t a b z := by
      rw [gauss, LinearIsometryEquiv.norm_map, rotation_apply, map_mul, ← neg_one_mul (gauss ..), ← hu, gauss]
      --> ⊢ (↑u * z) ^ a * ((starRingEnd ℂ) ↑u * (starRingEnd ℂ) z) ^ b * ↑(rexp (-t⁻¹ * ‖z‖ ^ 2)) = ↑u ^ a * (starRingEnd ℂ) ↑u ^ b * (z ^ a * (starRingEnd ℂ) z ^ b * ↑(rexp (-t⁻¹ * ‖z‖ ^ 2)))
      ring
    have := (rotation u).measurePreserving.integral_comp
      (rotation u).toHomeomorph.measurableEmbedding (gauss t a b)
    --> this : ∫ (x : ℂ), gauss t a b ((rotation u) x) ∂volume = ∫ (y : ℂ), gauss t a b y ∂volume
    simp only [e, integral_neg] at this
    --> this : -∫ (a_1 : ℂ), gauss t a b a_1 ∂volume = ∫ (a_1 : ℂ), gauss t a b a_1 ∂volume
    linear_combination -this / 2

lemma integral_eq_sum {t : Fin N → ℝ} (ht : ∀ i, 0 < t i) (p : MvPolynomial (Fin N) ℂ) :
    ∫ z, ‖eval z p‖ ^ 2 * Real.exp (∑ i, -(t i)⁻¹ * ‖z i‖ ^ 2) =
      ∑ α ∈ p.support, ‖coeff α p‖ ^ 2 * ((∏ i, π * t i) * wt t α) := by
  have e z : ((‖eval z p‖ ^ 2 * Real.exp (∑ i, -(t i)⁻¹ * ‖z i‖ ^ 2) : ℝ) : ℂ) =
      ∑ x ∈ p.support ×ˢ p.support,
        coeff x.1 p * conj (coeff x.2 p) * ∏ i, gauss (t i) (x.1 i) (x.2 i) (z i) := by
    rw [Complex.ofReal_mul, Complex.ofReal_pow, ← Complex.mul_conj', eval_eq', map_sum, sum_mul_sum,
      ← sum_product', sum_mul, Real.exp_sum]
    --> ⊢ ∑ i ∈ p.support ×ˢ p.support, (coeff i.1 p * ∏ i_1, z i_1 ^ i.1 i_1) * (starRingEnd ℂ) (coeff i.2 p * ∏ i_1, z i_1 ^ i.2 i_1) * ↑(∏ x, rexp (-(t x)⁻¹ * ‖z x‖ ^ 2)) = …
    refine sum_congr rfl fun x _ => ?_
    --> x : (Fin N →₀ ℕ) × (Fin N →₀ ℕ);  x✝ : x ∈ p.support ×ˢ p.support
    --> ⊢ (coeff x.1 p * ∏ i, z i ^ x.1 i) * (starRingEnd ℂ) (coeff x.2 p * ∏ i, z i ^ x.2 i) * ↑(∏ x, rexp (-(t x)⁻¹ * ‖z x‖ ^ 2)) = …
    simp only [gauss, prod_mul_distrib, map_mul, map_prod, map_pow, Complex.ofReal_prod]; /-> ⊢ (coeff x.1 p * ∏ i, z i ^ x.1 i) * ((starRingEnd ℂ) (coeff x.2 p) * ∏ x_1, (starRingEnd ℂ) (z x_1) ^ x.2 x_1) * ∏ i, ↑(rexp (-(t i)⁻¹ * ‖z i‖ ^ 2)) = … * (((∏ x_1, z x_1 ^ x.1 x_1) * ∏ x_1, (starRingEnd ℂ) (z x_1) ^ x.2 x_1) * ∏ i, ↑(rexp (-(t i)⁻¹ * ‖z i‖ ^ 2))) -/ ring
  apply Complex.ofReal_injective
  --> ⊢ ↑(∫ (z : Fin N → ℂ), …) = ↑(∑ α ∈ p.support, …)
  rw [← integral_complex_ofReal]
  --> ⊢ ∫ (x : Fin N → ℂ), ↑(‖(eval x) p‖ ^ 2 * rexp (∑ i, -(t i)⁻¹ * ‖x i‖ ^ 2)) = …
  simp only [e]
  --> ⊢ ∫ (x : Fin N → ℂ), ∑ x_1 ∈ p.support ×ˢ p.support, coeff x_1.1 p * (starRingEnd ℂ) (coeff x_1.2 p) * ∏ i, gauss (t i) (x_1.1 i) (x_1.2 i) (x i) = …
  have hi (α β : Fin N →₀ ℕ) : Integrable fun z : Fin N → ℂ => ∏ i, gauss (t i) (α i) (β i) (z i) :=
    .fintype_prod fun i => gauss_integrable (ht i) _ _
  rw [integral_finsetSum _ (by exact fun x _ => (hi x.1 x.2).const_mul _)]
  --> ⊢ ∑ i ∈ p.support ×ˢ p.support, ∫ (a : Fin N → ℂ), coeff i.1 p * (starRingEnd ℂ) (coeff i.2 p) * ∏ i_1, gauss (t i_1) (i.1 i_1) (i.2 i_1) (a i_1) = …
  simp only [integral_const_mul, integral_fintype_prod_volume_eq_prod, gauss_integral (ht _),
    Fintype.prod_ite_zero, ← Finsupp.ext_iff, sum_product, mul_ite, mul_zero, Complex.ofReal_sum]
  --> ⊢ (∑ x ∈ p.support, ∑ x_1 ∈ p.support, if x = x_1 then coeff x p * (starRingEnd ℂ) (coeff x_1 p) * ∏ x_2, ↑(π * t x_2 * (↑(x x_2)! * t x_2 ^ x x_2)) else 0) = ∑ i ∈ p.support, ↑(‖coeff i p‖ ^ 2 * ((∏ i, π * t i) * wt t i))
  refine sum_congr rfl fun α h => ?_
  --> α : Fin N →₀ ℕ;  h : α ∈ p.support
  --> ⊢ (∑ x ∈ p.support, if α = x then coeff α p * (starRingEnd ℂ) (coeff x p) * ∏ x, ↑(π * t x * (↑(α x)! * t x ^ α x)) else 0) = ↑(‖coeff α p‖ ^ 2 * ((∏ i, π * t i) * wt t α))
  rw [sum_ite_eq, if_pos h]
  --> ⊢ coeff α p * (starRingEnd ℂ) (coeff α p) * … = …
  simp [Complex.mul_conj', wt, prod_mul_distrib]

/-- The polynomial with real part `a` and imaginary part `b`. -/
def cx (a b : Poly N) : MvPolynomial (Fin N) ℂ :=
  a.map Complex.ofRealHom + C Complex.I * b.map Complex.ofRealHom

lemma coeff_cx (a b : Poly N) (α) : coeff α (cx a b) = ⟨coeff α a, coeff α b⟩ := by
  simp [cx, coeff_map, Complex.ext_iff]

lemma rename_cx (f : Fin N → Fin n) (a b) : rename f (cx a b) = cx (rename f a) (rename f b) := by
  simp [cx, map_rename]

lemma exists_cx (p : MvPolynomial (Fin N) ℂ) : ∃ a b, p = cx a b := by
  refine ⟨∑ α ∈ p.support, monomial α (coeff α p).re, ∑ α ∈ p.support, monomial α (coeff α p).im, ?_⟩
  --> ⊢ p = cx (∑ α ∈ p.support, (monomial α) (coeff α p).re) (∑ α ∈ p.support, (monomial α) (coeff α p).im)
  ext α
  --> α : Fin N →₀ ℕ  ⊢ coeff α p = coeff α (cx … …)
  by_cases h : coeff α p = 0 <;> simp [coeff_cx, coeff_sum, h, Complex.ext_iff]

lemma integral_cx {t : Fin N → ℝ} (ht : ∀ i, 0 < t i) (a b : Poly N) :
    ∫ z, ‖eval z (cx a b)‖ ^ 2 * Real.exp (∑ i, -(t i)⁻¹ * ‖z i‖ ^ 2) =
      (∏ i, π * t i) * (fock t a a + fock t b b) := by
  rw [integral_eq_sum ht, fock_eq t a a (s := (cx a b).support), fock_eq t b b (s := (cx a b).support),
    ← sum_add_distrib, mul_sum]
  --> ⊢ ∑ α ∈ (cx a b).support, ‖coeff α (cx a b)‖ ^ 2 * ((∏ i, π * t i) * wt t α) = ∑ i ∈ (cx a b).support, (∏ i, π * t i) * (coeff i a * coeff i a * wt t i + coeff i b * coeff i b * wt t i)
  · refine sum_congr rfl fun α _ => ?_
    --> α : Fin N →₀ ℕ;  x✝ : α ∈ (cx a b).support
    --> ⊢ … = (∏ i, π * t i) * (coeff α a * coeff α a * wt t α + coeff α b * coeff α b * wt t α)
    rw [coeff_cx, Complex.sq_norm, Complex.normSq_mk]; /-> ⊢ (coeff α a * coeff α a + coeff α b * coeff α b) * ((∏ i, π * t i) * wt t α) = … -/ ring
  --> ⊢ support b ⊆ (cx a b).support
  all_goals intro α; simp +contextual [coeff_cx, Complex.ext_iff]

/-! ## 3. The contact interaction is a projection, divided by 2π -/

/-- Put the first two atoms at the same place. -/
def merge : Poly (n + 2) →ₐ[ℝ] Poly (n + 1) := rename (Fin.cons 0 id)

/-- Read that place as the centre of the pair. -/
def split : Poly (n + 1) →ₐ[ℝ] Poly (n + 2) :=
  aeval (Fin.cons ((2⁻¹ : ℝ) • (X 0 + X 1)) fun i => X i.succ.succ)

/-- The projection on zero relative angular momentum of the first pair. -/
def P₀ : Poly (n + 2) →ₐ[ℝ] Poly (n + 2) := split.comp merge

def half : Fin (n + 1) → ℝ := Fin.cons 2⁻¹ 1

lemma three_cases (i : Fin (n + 2)) : i = 0 ∨ i = 1 ∨ ∃ j : Fin n, i = j.succ.succ := by
  refine Fin.cases ?_ (Fin.cases ?_ ?_) i <;> simp

lemma pderiv_merge_zero (p : Poly (n + 2)) : pderiv 0 (merge p) = merge (pderiv 0 p + pderiv 1 p) := by
  unfold merge
  --> ⊢ (pderiv 0) ((rename (Fin.cons 0 id)) p) = (rename (Fin.cons 0 id)) ((pderiv 0) p + (pderiv 1) p)
  induction p using MvPolynomial.induction_on with
  --> c : ℝ
  --> ⊢ (pderiv 0) ((rename (Fin.cons 0 id)) (C c)) = (rename (Fin.cons 0 id)) ((pderiv 0) (C c) + (pderiv 1) (C c))
  | C c => simp
  --> a b : MvPolynomial (Fin (n + 2)) ℝ
  --> ha : (pderiv 0) ((rename (Fin.cons 0 id)) a) = (rename (Fin.cons 0 id)) ((pderiv 0) a + (pderiv 1) a)
  --> hb : (pderiv 0) ((rename (Fin.cons 0 id)) b) = (rename (Fin.cons 0 id)) ((pderiv 0) b + (pderiv 1) b)
  --> ⊢ (pderiv 0) ((rename (Fin.cons 0 id)) (a + b)) = (rename (Fin.cons 0 id)) ((pderiv 0) (a + b) + (pderiv 1) (a + b))
  | add a b ha hb => simp [ha, hb]; /-> ⊢ (rename (Fin.cons 0 id)) ((pderiv 0) a) + (rename (Fin.cons 0 id)) ((pderiv 1) a) + ((rename (Fin.cons 0 id)) ((pderiv 0) b) + (rename (Fin.cons 0 id)) ((pderiv 1) b)) = (rename (Fin.cons 0 id)) ((pderiv 0) a) + (rename (Fin.cons 0 id)) ((pderiv 0) b) + ((rename (Fin.cons 0 id)) ((pderiv 1) a) + (rename (Fin.cons 0 id)) ((pderiv 1) b)) -/ ring
  | mul_X p i h =>
    --> p : MvPolynomial (Fin (n + 2)) ℝ;  i : Fin (n + 2)
    --> h : (pderiv 0) ((rename (Fin.cons 0 id)) p) = (rename (Fin.cons 0 id)) ((pderiv 0) p + (pderiv 1) p)
    --> ⊢ (pderiv 0) ((rename (Fin.cons 0 id)) (p * X i)) = (rename (Fin.cons 0 id)) ((pderiv 0) (p * X i) + (pderiv 1) (p * X i))
    obtain rfl | rfl | ⟨j, rfl⟩ := three_cases i <;> simp [h, Fin.succ_succ_ne_one] <;> ring

lemma pderiv_merge_succ (k : Fin n) (p : Poly (n + 2)) :
    pderiv k.succ (merge p) = merge (pderiv k.succ.succ p) := by
  unfold merge
  --> ⊢ (pderiv k.succ) ((rename (Fin.cons 0 id)) p) = (rename (Fin.cons 0 id)) ((pderiv k.succ.succ) p)
  induction p using MvPolynomial.induction_on with
  --> c : ℝ
  --> ⊢ (pderiv k.succ) ((rename (Fin.cons 0 id)) (C c)) = (rename (Fin.cons 0 id)) ((pderiv k.succ.succ) (C c))
  | C c => simp
  --> a b : MvPolynomial (Fin (n + 2)) ℝ
  --> ha : (pderiv k.succ) ((rename (Fin.cons 0 id)) a) = (rename (Fin.cons 0 id)) ((pderiv k.succ.succ) a)
  --> hb : (pderiv k.succ) ((rename (Fin.cons 0 id)) b) = (rename (Fin.cons 0 id)) ((pderiv k.succ.succ) b)
  --> ⊢ (pderiv k.succ) ((rename (Fin.cons 0 id)) (a + b)) = (rename (Fin.cons 0 id)) ((pderiv k.succ.succ) (a + b))
  | add a b ha hb => simp [ha, hb]
  | mul_X p i h =>
    --> p : MvPolynomial (Fin (n + 2)) ℝ;  i : Fin (n + 2)
    --> h : (pderiv k.succ) ((rename (Fin.cons 0 id)) p) = (rename (Fin.cons 0 id)) ((pderiv k.succ.succ) p)
    --> ⊢ (pderiv k.succ) ((rename (Fin.cons 0 id)) (p * X i)) = (rename (Fin.cons 0 id)) ((pderiv k.succ.succ) (p * X i))
    obtain rfl | rfl | ⟨j, rfl⟩ := three_cases i <;>
      simp [h, Pi.single_apply, (Fin.succ_succ_ne_one _).symm, (Fin.succ_ne_zero _).symm, apply_ite (rename _)]

lemma fock_split (q : Poly (n + 1)) (p) : ⟪split q, p⟫ = fock half q (merge p) := by
  induction q using MvPolynomial.induction_on generalizing p with
  | C c =>
    --> c : ℝ  ⊢ ((fock 1) (split (C c))) p = ((fock half) (C c)) (merge p)
    rw [algHom_C, algebraMap_eq, C_apply, C_apply, fock_monomial, fock_monomial]
    --> ⊢ c * coeff 0 p * wt 1 0 = c * coeff 0 (merge p) * wt half 0
    simp [wt, merge, ← constantCoeff_eq]
  --> a b : MvPolynomial (Fin (n + 1)) ℝ
  --> ha : ∀ (p : Poly (n + 2)), ((fock 1) (split a)) p = ((fock half) a) (merge p)
  --> hb : ∀ (p : Poly (n + 2)), ((fock 1) (split b)) p = ((fock half) b) (merge p)
  --> ⊢ ((fock 1) (split (a + b))) p = ((fock half) (a + b)) (merge p)
  | add a b ha hb => simp [ha, hb]
  | mul_X q i h =>
    --> q : MvPolynomial (Fin (n + 1)) ℝ;  i : Fin (n + 1)
    --> h : ∀ (p : Poly (n + 2)), ((fock 1) (split q)) p = ((fock half) q) (merge p)
    --> ⊢ ((fock 1) (split (q * X i))) p = ((fock half) (q * X i)) (merge p)
    rw [mul_comm, map_mul, fock_X, show split (X i) = _ from aeval_X _ _]
    --> ⊢ ((fock 1) (Fin.cons (2⁻¹ • (X 0 + X 1)) (fun i => X i.succ.succ) i * split q)) p = half i * ((fock half) q) ((pderiv i) (merge p))
    cases i using Fin.cases <;>
      simp [add_mul, fock_X, h, pderiv_merge_zero, pderiv_merge_succ, half, mul_add]

lemma merge_split (q : Poly (n + 1)) : merge (split q) = q := by
  refine AlgHom.congr_fun (φ₁ := merge.comp split) (φ₂ := .id ℝ _) (algHom_ext fun i => ?_) q
  --> i : Fin (n + 1)  ⊢ (merge.comp split) (X i) = (AlgHom.id ℝ (Poly (n + 1))) (X i)
  cases i using Fin.cases <;> simp [merge, split]; /-> ⊢ 2⁻¹ • X 0 + 2⁻¹ • X 0 = X 0 -/ module

lemma fock_P₀ (p : Poly (n + 2)) : ⟪P₀ p, P₀ p⟫ = fock half (merge p) (merge p) := by
  simp [P₀, fock_split, merge_split]

lemma norm_cx (a b : Poly N) : ∫ z, density (cx a b) z = π ^ N * (⟪a, a⟫ + ⟪b, b⟫) := by
  simpa [density] using integral_cx (t := 1) (by simp) a b

lemma contact_cx (a b : Poly (n + 2)) : contact (cx a b) =
    (n + 2) * (n + 1) / (4 * π) * π ^ (n + 2) * (⟪P₀ a, P₀ a⟫ + ⟪P₀ b, P₀ b⟫) := by
  have e (z : Fin (n + 1) → ℂ) : density (cx a b) (Fin.cons (z 0) z) =
      ‖eval z (cx (merge a) (merge b))‖ ^ 2 * Real.exp (∑ i, -(half i)⁻¹ * ‖z i‖ ^ 2) := by
    rw [density, merge, ← rename_cx, eval_rename, Fin.comp_cons]
    --> ⊢ ‖(eval (Fin.cons (z 0) z)) (cx a b)‖ ^ 2 * rexp (-∑ i, ‖Fin.cons (z 0) z i‖ ^ 2) = ‖(eval (Fin.cons (z 0) (z ∘ id))) (cx a b)‖ ^ 2 * rexp (∑ i, -(half i)⁻¹ * ‖z i‖ ^ 2)
    congr 2
    --> ⊢ -∑ i, ‖Fin.cons (z 0) z i‖ ^ 2 = ∑ i, -(half i)⁻¹ * ‖z i‖ ^ 2
    simp [Fin.sum_univ_succ, half]; /-> ⊢ -∑ i, ‖z i.succ‖ ^ 2 + -‖z 0‖ ^ 2 + -‖z 0‖ ^ 2 = -∑ i, ‖z i.succ‖ ^ 2 + -(2 * ‖z 0‖ ^ 2) -/ ring
  simp only [contact, e]
  --> ⊢ ↑((n + 2).choose 2) * ∫ (z : Fin (n + 1) → ℂ), ‖(eval z) (cx (merge a) (merge b))‖ ^ 2 * rexp (∑ i, -(half i)⁻¹ * ‖z i‖ ^ 2) = …
  rw [integral_cx (Fin.cases (by simp [half]) (by simp [half])), fock_P₀, fock_P₀, Nat.cast_choose_two,
    Fin.prod_univ_succ]
  --> ⊢ ↑(n + 2) * (↑(n + 2) - 1) / 2 * ((π * half 0 * ∏ i, π * half i.succ) * (((fock half) (merge a)) (merge a) + ((fock half) (merge b)) (merge b))) = … * (((fock half) (merge a)) (merge a) + ((fock half) (merge b)) (merge b))
  simp [half]; field_simp; /-> ⊢ (↑n + 2 - 1) * π ^ 2 * π ^ n * (((fock (Fin.cons (1 / 2) 1)) (merge a)) (merge a) + ((fock (Fin.cons (1 / 2) 1)) (merge b)) (merge b)) * 4 = 2 ^ 2 * (((fock (Fin.cons (1 / 2) 1)) (merge a)) (merge a) + ((fock (Fin.cons (1 / 2) 1)) (merge b)) (merge b)) * (↑n + 1) * π ^ (n + 2) -/ ring

/-- In every real state of `n + 2` atoms with angular momentum `L`, the mean of `P₀` is at least `c`. -/
def Lower (n L : ℕ) (c : ℝ) : Prop :=
  ∀ p : Poly (n + 2), p.IsSymmetric → p.IsHomogeneous L → c * ⟪p, p⟫ ≤ ⟪P₀ p, P₀ p⟫

lemma Lower.mono {c d} (h : Lower n L c) (hd : d ≤ c) : Lower n L d := fun p s t =>
  (mul_le_mul_of_nonneg_right hd (fock_nonneg p)).trans (h p s t)

theorem claim_iff_lower (hn : n + 2 = atoms) (B : ℝ) :
    Claim B ↔ Lower n angularMomentum (B * π * 4 / ((n + 2) * (n + 1))) := by
  have key (a b : Poly (n + 2)) : B * ∫ z, density (cx a b) z ≤ contact (cx a b) ↔
      B * π * 4 / ((n + 2) * (n + 1)) * (⟪a, a⟫ + ⟪b, b⟫) ≤ ⟪P₀ a, P₀ a⟫ + ⟪P₀ b, P₀ b⟫ := by
    rw [norm_cx, contact_cx, iff_comm,
      ← mul_le_mul_iff_right₀ (a := (n + 2) * (n + 1) / (4 * π) * π ^ (n + 2)) (by positivity)]
    --> ⊢ (↑n + 2) * (↑n + 1) / (4 * π) * π ^ (n + 2) * (B * π * 4 / ((↑n + 2) * (↑n + 1)) * (((fock 1) a) a + ((fock 1) b) b)) ≤ (↑n + 2) * (↑n + 1) / (4 * π) * π ^ (n + 2) * (((fock 1) (P₀ a)) (P₀ a) + ((fock 1) (P₀ b)) (P₀ b)) ↔ B * (π ^ (n + 2) * (((fock 1) a) a + ((fock 1) b) b)) ≤ (↑n + 2) * (↑n + 1) / (4 * π) * π ^ (n + 2) * (((fock 1) (P₀ a)) (P₀ a) + ((fock 1) (P₀ b)) (P₀ b))
    congr! 1; /-> ⊢ (↑n + 2) * (↑n + 1) / (4 * π) * π ^ (n + 2) * (B * π * 4 / ((↑n + 2) * (↑n + 1)) * (((fock 1) a) a + ((fock 1) b) b)) = B * (π ^ (n + 2) * (((fock 1) a) a + ((fock 1) b) b)) -/ field_simp
  constructor
  --> ⊢ Claim B → Lower n angularMomentum (B * π * 4 / ((↑n + 2) * (↑n + 1)))
  · intro h p hs hh
    --> h : Claim B;  p : Poly (n + 2);  hs : IsSymmetric p;  hh : IsHomogeneous p angularMomentum
    --> ⊢ B * π * 4 / ((↑n + 2) * (↑n + 1)) * ((fock 1) p) p ≤ ((fock 1) (P₀ p)) (P₀ p)
    refine le_of_le_of_eq (le_of_eq_of_le ?_ ((key p 0).1 (h n hn _ ?_ ?_))) ?_ <;>
      simp [cx, hs.map, hh.map]
  --> ⊢ Lower n angularMomentum (B * π * 4 / ((↑n + 2) * (↑n + 1))) → Claim B
  · intro h m hm p hs hh
    --> h : Lower n angularMomentum (B * π * 4 / ((↑n + 2) * (↑n + 1)));  m : ℕ;  hm : m + 2 = atoms
    --> p : MvPolynomial (Fin (m + 2)) ℂ;  hs : p.IsSymmetric;  hh : p.IsHomogeneous angularMomentum
    --> ⊢ B * ∫ (z : Fin (m + 2) → ℂ), density p z ≤ contact p
    obtain rfl : n = m := by omega
    --> ⊢ B * ∫ (z : Fin (n + 2) → ℂ), density p z ≤ contact p
    obtain ⟨a, b, rfl⟩ := exists_cx p
    --> a b : Poly (n + 2);  hs : (cx a b).IsSymmetric;  hh : (cx a b).IsHomogeneous angularMomentum
    --> ⊢ B * ∫ (z : Fin (n + 2) → ℂ), density (cx a b) z ≤ contact (cx a b)
    have s σ α := congrArg (coeff α) (hs σ)
    --> s : ∀ (σ : Equiv.Perm (Fin (n + 2))) (α : Fin (n + 2) →₀ ℕ), coeff α ((rename ⇑σ) (cx a b)) = coeff α (cx a b)
    simp only [rename_cx, coeff_cx, Complex.mk.injEq] at s
    --> s : ∀ (σ : Equiv.Perm (Fin (n + 2))) (α : Fin (n + 2) →₀ ℕ), coeff α ((rename ⇑σ) a) = coeff α a ∧ coeff α ((rename ⇑σ) b) = coeff α b
    rw [key, mul_add]
    --> ⊢ B * π * 4 / ((↑n + 2) * (↑n + 1)) * ((fock 1) a) a + B * π * 4 / ((↑n + 2) * (↑n + 1)) * ((fock 1) b) b ≤ ((fock 1) (P₀ a)) (P₀ a) + ((fock 1) (P₀ b)) (P₀ b)
    refine add_le_add (h a (fun σ => ext _ _ fun α => (s σ α).1) fun α e => hh ?_)
      (h b (fun σ => ext _ _ fun α => (s σ α).2) fun α e => hh ?_) <;> simp [coeff_cx, Complex.ext_iff, e]

/-! ## 4. The pair inequality `P₀ ≥ 1 - m / 2`, where `m = v D / 2` -/

def v : Poly (n + 2) := X 0 - X 1
def D : Derivation ℝ (Poly (n + 2)) (Poly (n + 2)) := pderiv 0 - pderiv 1

lemma v_left (p q : Poly (n + 2)) : ⟪v * p, q⟫ = ⟪p, D q⟫ := by simp [v, D, sub_mul, fock_X]
lemma v_right (p q : Poly (n + 2)) : ⟪p, v * q⟫ = ⟪D p, q⟫ := by rw [fock_comm, v_left, fock_comm]
lemma D_v (p : Poly (n + 2)) : D (v * p) = p + p + v * D p := by simp [v, D]; /-> ⊢ (X 0 - X 1) * ((pderiv 0) p - (pderiv 1) p) + p * (1 + 1) = p + p + (X 0 - X 1) * ((pderiv 0) p - (pderiv 1) p) -/ ring

lemma D_P₀ (p : Poly (n + 2)) : D (P₀ p) = 0 := by
  induction p using MvPolynomial.induction_on with
  --> c : ℝ  ⊢ D (P₀ (C c)) = 0
  | C c => simp
  --> a b : MvPolynomial (Fin (n + 2)) ℝ;  ha : D (P₀ a) = 0;  hb : D (P₀ b) = 0  ⊢ D (P₀ (a + b)) = 0
  | add a b ha hb => simp [ha, hb]
  | mul_X p i h =>
    --> p : MvPolynomial (Fin (n + 2)) ℝ;  i : Fin (n + 2);  h : D (P₀ p) = 0  ⊢ D (P₀ (p * X i)) = 0
    rw [map_mul, Derivation.leibniz, h]
    --> ⊢ P₀ p • D (P₀ (X i)) + P₀ (X i) • 0 = 0
    obtain rfl | rfl | ⟨j, rfl⟩ := three_cases i <;> simp [P₀, merge, split, D, Fin.succ_succ_ne_one]

/-- Taylor's formula in the relative coordinate. By symmetry it has no linear term. -/
lemma taylor {p : Poly (n + 2)} (hs : p.IsSymmetric) : ∃ r, p = P₀ p + v * (v * r) := by
  have hX (i : Fin (n + 2)) : X i = P₀ (X i) + C 2⁻¹ * v * P₀ (D (X i)) := by
    rw [C_mul']
    --> ⊢ X i = P₀ (X i) + 2⁻¹ • v * P₀ (D (X i))
    obtain rfl | rfl | ⟨j, rfl⟩ := three_cases i <;>
      simp [P₀, merge, split, D, v, Fin.succ_succ_ne_one] <;> module
  obtain ⟨r, hr⟩ : ∃ r, p = P₀ p + C 2⁻¹ * v * P₀ (D p) + v * (v * r) := by
    clear hs
    induction p using MvPolynomial.induction_on with
    --> c : ℝ  ⊢ ∃ r, C c = P₀ (C c) + C 2⁻¹ * v * P₀ (D (C c)) + v * (v * r)
    | C c => exact ⟨0, by simp⟩
    | add a b ha hb =>
      --> a b : MvPolynomial (Fin (n + 2)) ℝ;  ha : ∃ r, a = P₀ a + C 2⁻¹ * v * P₀ (D a) + v * (v * r)
      --> hb : ∃ r, b = P₀ b + C 2⁻¹ * v * P₀ (D b) + v * (v * r)
      --> ⊢ ∃ r, a + b = P₀ (a + b) + C 2⁻¹ * v * P₀ (D (a + b)) + v * (v * r)
      obtain ⟨⟨r, hr⟩, s, hs⟩ := And.intro ha hb
      --> r : Poly (n + 2);  hr : a = P₀ a + C 2⁻¹ * v * P₀ (D a) + v * (v * r);  s : Poly (n + 2)
      --> hs : b = P₀ b + C 2⁻¹ * v * P₀ (D b) + v * (v * s)
      exact ⟨r + s, by simp only [map_add]; /-> ⊢ a + b = P₀ a + P₀ b + C 2⁻¹ * v * (P₀ (D a) + P₀ (D b)) + v * (v * (r + s)) -/ linear_combination hr + hs⟩
    | mul_X p i h =>
      --> p : MvPolynomial (Fin (n + 2)) ℝ;  i : Fin (n + 2)
      --> h : ∃ r, p = P₀ p + C 2⁻¹ * v * P₀ (D p) + v * (v * r)
      --> ⊢ ∃ r, p * X i = P₀ (p * X i) + C 2⁻¹ * v * P₀ (D (p * X i)) + v * (v * r)
      obtain ⟨r, hr⟩ := h
      --> r : Poly (n + 2);  hr : p = P₀ p + C 2⁻¹ * v * P₀ (D p) + v * (v * r)
      use r * X i + C 2⁻¹ ^ 2 * P₀ (D p) * P₀ (D (X i))
      --> ⊢ p * X i = … + v * (v * (r * X i + C 2⁻¹ ^ 2 * P₀ (D p) * P₀ (D (X i))))
      simp only [map_mul, Derivation.leibniz, smul_eq_mul, map_add]
      --> ⊢ p * X i = P₀ p * P₀ (X i) + C 2⁻¹ * v * (P₀ p * P₀ (D (X i)) + P₀ (X i) * P₀ (D p)) + …
      linear_combination X i * hr + (P₀ p + C 2⁻¹ * v * P₀ (D p)) * hX i
  have : merge (D p) = 0 := by
    have h := pderiv_rename (Equiv.swap 0 1).injective 0 p
    --> h : (pderiv ((Equiv.swap 0 1) 0)) ((rename ⇑(Equiv.swap 0 1)) p) = (rename ⇑(Equiv.swap 0 1)) ((pderiv 0) p)
    rw [hs, Equiv.swap_apply_left] at h
    --> h : (pderiv 1) p = (rename ⇑(Equiv.swap 0 1)) ((pderiv 0) p)
    rw [D, Derivation.sub_apply, map_sub, h, merge, rename_rename, sub_eq_zero]
    --> ⊢ (rename (Fin.cons 0 id)) ((pderiv 0) p) = (rename (Fin.cons 0 id ∘ ⇑(Equiv.swap 0 1))) ((pderiv 0) p)
    congr 2; funext i
    --> i : Fin (n + 1 + 1)  ⊢ Fin.cons 0 id i = (Fin.cons 0 id ∘ ⇑(Equiv.swap 0 1)) i
    obtain rfl | rfl | ⟨j, rfl⟩ := three_cases i <;> simp [Equiv.swap_apply_def, Fin.succ_succ_ne_one]
  exact ⟨r, by simpa [P₀, this] using hr⟩

/-- The inequality, and equality when `m ≤ 2`. -/
lemma pair {p : Poly (n + 2)} (hs : p.IsSymmetric) :
    ⟪p, p⟫ - ⟪D p, D p⟫ / 4 ≤ ⟪P₀ p, P₀ p⟫ ∧
    ⟪P₀ p, P₀ p⟫ ≤ ⟪p, p⟫ - ⟪D p, D p⟫ / 4 + ⟪D (D (D p)), D (D (D p))⟫ := by
  obtain ⟨r, hr⟩ := taylor hs
  --> r : Poly (n + 2);  hr : p = P₀ p + v * (v * r)
  have h := D_P₀ p
  --> h : D (P₀ p) = 0
  generalize P₀ p = q at *
  --> q : Poly (n + 2);  hr : p = q + v * (v * r);  h : D q = 0  ⊢ … ≤ ((fock 1) q) q ∧ ((fock 1) q) q ≤ …
  subst hr
  --> hs : IsSymmetric (q + v * (v * r))
  --> ⊢ ((fock 1) (q + v * (v * r))) (q + v * (v * r)) - ((fock 1) (D (q + v * (v * r)))) (D (q + v * (v * r))) / 4 ≤ ((fock 1) q) q ∧ ((fock 1) q) q ≤ ((fock 1) (q + v * (v * r))) (q + v * (v * r)) - ((fock 1) (D (q + v * (v * r)))) (D (q + v * (v * r))) / 4 + ((fock 1) (D (D (D (q + v * (v * r)))))) (D (D (D (q + v * (v * r)))))
  simp only [map_add, LinearMap.add_apply, h, D_v, v_left, v_right, map_zero, LinearMap.zero_apply]
  constructor <;> linarith [fock_nonneg (D r), fock_nonneg (D (D r)), fock_nonneg (D (D (D r))),
    fock_nonneg (D (D (D (D r)))), fock_nonneg (D (D (D (D (D r)))))]

/-! ## 5. The sum rule: the mean of `m` is `(L - L of the centre of mass) / (N - 1)` -/

lemma exists_perm {i j : Fin (n + 2)} (h : i ≠ j) : ∃ σ : Equiv.Perm _, σ 0 = i ∧ σ 1 = j := by
  refine ⟨Equiv.swap 0 i * Equiv.swap 1 (Equiv.swap 0 i j), ?_, by simp⟩
  rw [Equiv.Perm.mul_apply, Equiv.swap_apply_of_ne_of_ne (a := 1) (by simp), Equiv.swap_apply_left]
  simpa [eq_comm (a := (0 : Fin (n + 2))), Equiv.swap_apply_eq_iff] using h.symm

lemma sum_rule {p : Poly (n + 2)} (hs : p.IsSymmetric) (hh : p.IsHomogeneous L) :
    ⟪D p, D p⟫ / 4 = L / (2 * (n + 1)) * ⟪p, p⟫
      - ⟪∑ i, pderiv i p, ∑ i, pderiv i p⟫ / (2 * (n + 2) * (n + 1)) := by
  have euler : ∑ i, ⟪pderiv i p, pderiv i p⟫ = L * ⟪p, p⟫ := by
    have := congrArg (⟪·, p⟫) hh.sum_X_mul_pderiv
    --> this : ((fock 1) (∑ i, X i * (pderiv i) p)) p = ((fock 1) (L • p)) p
    simp only [map_nsmul] at this
    --> this : ((fock 1) (∑ i, X i * (pderiv i) p)) p = (L • (fock 1) p) p
    simpa [fock_X] using this
  have e i j : ⟪pderiv i p - pderiv j p, pderiv i p - pderiv j p⟫ =
      ⟪D p, D p⟫ - if i = j then ⟪D p, D p⟫ else 0 := by
    split_ifs with h
    --> h : i = j  ⊢ … = ((fock 1) (D p)) (D p) - ((fock 1) (D p)) (D p)
    · simp [h]
    --> h : ¬i = j
    --> ⊢ ((fock 1) ((pderiv i) p - (pderiv j) p)) ((pderiv i) p - (pderiv j) p) = ((fock 1) (D p)) (D p) - 0
    · obtain ⟨σ, rfl, rfl⟩ := exists_perm h
      --> σ : Equiv.Perm (Fin (n + 2));  h : ¬σ 0 = σ 1
      --> ⊢ ((fock 1) ((pderiv (σ 0)) p - (pderiv (σ 1)) p)) ((pderiv (σ 0)) p - (pderiv (σ 1)) p) = ((fock 1) (D p)) (D p) - 0
      rw [← fock_rename σ (D p)]
      --> ⊢ … = ((fock 1) ((rename ⇑σ) (D p))) ((rename ⇑σ) (D p)) - 0
      simp [D, ← pderiv_rename σ.injective, hs σ]
  have := sum_congr rfl fun i (_ : i ∈ univ) => sum_congr rfl fun j (_ : j ∈ univ) => e i j
  --> this : ∑ i, ∑ j, ((fock 1) ((pderiv i) p - (pderiv j) p)) ((pderiv i) p - (pderiv j) p) = ∑ i, ∑ j, (((fock 1) (D p)) (D p) - if i = j then ((fock 1) (D p)) (D p) else 0)
  simp [← mul_sum, euler] at this
  --> this : (↑n + 2) * (↑L * ((fock 1) p) p) - ∑ x, ∑ x_1, ((fock 1) ((pderiv x) p)) ((pderiv x_1) p) - (∑ x, ∑ x_1, ((fock 1) ((pderiv x_1) p)) ((pderiv x) p) - (↑n + 2) * (↑L * ((fock 1) p) p)) = (↑n + 2) * ((↑n + 2) * ((fock 1) (D p)) (D p)) - (↑n + 2) * ((fock 1) (D p)) (D p)
  rw [sum_comm (f := fun i j => ⟪pderiv i p, pderiv j p⟫)] at this
  --> this : (↑n + 2) * (↑L * ((fock 1) p) p) - ∑ y, ∑ x, ((fock 1) ((pderiv x) p)) ((pderiv y) p) - … = …
  simp only [map_sum, LinearMap.sum_apply]
  --> ⊢ ((fock 1) (D p)) (D p) / 4 = … - (∑ x, ∑ d, ((fock 1) ((pderiv d) p)) ((pderiv x) p)) / (2 * (↑n + 2) * (↑n + 1))
  field_simp; /-> ⊢ ((fock 1) (D p)) (D p) * 2 * (↑n + 1) * (↑n + 2) = 4 * (↑L * ((fock 1) p) p * (↑n + 2) - ∑ x, …) -/ linarith

theorem lower_pair (n L : ℕ) : Lower n L (1 - L / (2 * (n + 1))) := fun p hs hh => by
  --> ⊢ (1 - ↑L / (2 * (↑n + 1))) * ((fock 1) p) p ≤ ((fock 1) (P₀ p)) (P₀ p)
  have := div_nonneg (fock_nonneg (∑ i, pderiv i p)) (b := (2 * (n + 2) * (n + 1) : ℝ)) (by positivity)
  --> this : 0 ≤ ((fock 1) (∑ i, (pderiv i) p)) (∑ i, (pderiv i) p) / (2 * (↑n + 2) * (↑n + 1))
  linarith [(pair hs).1, sum_rule hs hh]

lemma Lower.le {c d} (h : Lower n L c) {p : Poly (n + 2)} (hs : p.IsSymmetric) (hh : p.IsHomogeneous L)
    (h0 : p ≠ 0) (hd : ⟪P₀ p, P₀ p⟫ ≤ d * ⟪p, p⟫) : c ≤ d :=
  le_of_mul_le_mul_right ((h p hs hh).trans hd) (fock_pos h0)

theorem claim_iff {c : ℝ} (hn : n + 2 = atoms) (h : ∀ d, Lower n angularMomentum d ↔ d ≤ c) (A : ℕ)
    (hA : A = 2 * (n + 2) * (n + 1) * c) (B : ℝ) : Claim B ↔ B ≤ A / (8 * π) := by
  rw [claim_iff_lower hn, h, hA, div_le_iff₀ (by positivity), le_div_iff₀ (by positivity)]
  --> ⊢ B * π * 4 ≤ c * ((↑n + 2) * (↑n + 1)) ↔ B * (8 * π) ≤ 2 * (↑n + 2) * (↑n + 1) * c
  constructor <;> intro <;> linarith

/-! ## 6. The state `e_L (z - centre of mass)` attains the bound if `2 ≤ L ≤ N` -/

def rel (i : Fin (n + 2)) : Poly (n + 2) := X i - C (n + 2 : ℝ)⁻¹ * ∑ j, X j
def vortex (n L : ℕ) : Poly (n + 2) := ∑ s ∈ powersetCard L univ, ∏ i ∈ s, rel i

lemma vortex_symmetric : (vortex n L).IsSymmetric := fun σ => by
  --> ⊢ (rename ⇑σ) (vortex n L) = vortex n L
  have e : vortex n L = aeval rel (esymm (Fin (n + 2)) ℝ L) := by simp [vortex, esymm]
  rw [e, comp_aeval_apply]
  --> ⊢ (aeval fun i => (rename ⇑σ) (rel i)) (esymm (Fin (n + 2)) ℝ L) = (aeval rel) (esymm (Fin (n + 2)) ℝ L)
  conv_rhs => rw [← esymm_isSymmetric _ _ _ σ, aeval_rename]
  --> ⊢ (aeval fun i => (rename ⇑σ) (rel i)) (esymm (Fin (n + 2)) ℝ L) = (aeval (rel ∘ ⇑σ)) (esymm (Fin (n + 2)) ℝ L)
  congr 2; funext i
  --> i : Fin (n + 2)  ⊢ (rename ⇑σ) (rel i) = (rel ∘ ⇑σ) i
  simp [rel, Equiv.sum_comp σ X]

lemma vortex_homogeneous : (vortex n L).IsHomogeneous L := .sum _ _ _ fun s hs => by
  --> ⊢ IsHomogeneous (∏ i ∈ s, rel i) L
  simpa [(mem_powersetCard.1 hs).2] using IsHomogeneous.prod s rel (fun _ => 1) fun i _ =>
    (isHomogeneous_X _ i).sub (.C_mul (.sum _ _ _ fun j _ => isHomogeneous_X _ j) _)

/-- It does not vanish at `(1 - L, 1, …, 1, 0, …, 0)`. -/
lemma vortex_ne_zero (h2 : 2 ≤ L) (hN : L ≤ n + 2) : vortex n L ≠ 0 := by
  obtain ⟨s, -, hs⟩ := exists_subset_card_eq (s := (univ : Finset (Fin (n + 2)))) (by simpa using hN)
  --> s : Finset (Fin (n + 2));  hs : #s = L
  obtain ⟨k, hk⟩ := card_pos.1 (show 0 < #s by omega)
  --> k : Fin (n + 2);  hk : k ∈ s
  let z i : ℝ := (if i ∈ s then 1 else 0) - if i = k then (L : ℝ) else 0
  have e i : eval z (rel i) = z i := by simp [rel, z, hs]
  have hz i : z i ≠ 0 ↔ i ∈ s := by
    by_cases h : i = k <;> simp [z, h, hk, sub_eq_zero]; norm_cast; /-> h : i = k  ⊢ ¬1 = L -/ omega
  refine ne_zero_of_map (f := eval z) ?_
  --> ⊢ (eval z) (vortex n L) ≠ 0
  simp only [vortex, map_sum, map_prod, e]
  --> ⊢ ∑ x ∈ powersetCard L univ, ∏ x ∈ x, z x ≠ 0
  rw [sum_eq_single_of_mem s (by simpa)]
  --> ⊢ ∏ x ∈ s, z x ≠ 0
  · exact prod_ne_zero_iff.2 fun i => (hz i).2
  --> ⊢ ∀ b ∈ powersetCard L univ, b ≠ s → ∏ x ∈ b, z x = 0
  · intro t ht
    --> t : Finset (Fin (n + 2));  ht : t ∈ powersetCard L univ  ⊢ t ≠ s → ∏ x ∈ t, z x = 0
    contrapose!
    --> ⊢ ∏ x ∈ t, z x ≠ 0 → t = s
    exact fun h => eq_of_subset_of_card_le (fun i hi => (hz i).1 (prod_ne_zero_iff.1 h i hi))
      (by rw [hs, (mem_powersetCard.1 ht).2])

lemma derivation_prod (d : Derivation ℝ (Poly N) (Poly N)) {s : Finset (Fin N)} {f : Fin N → Poly N}
    (h : ∀ i ∈ s, d (f i) = 0) : d (∏ i ∈ s, f i) = 0 :=
  prod_induction f (d · = 0) (by simp +contextual) (by simp) h

/-- Its centre of mass is at rest. -/
lemma vortex_centre : ∑ i, pderiv i (vortex n L) = 0 := by
  have e (p : Poly (n + 2)) : (∑ i, pderiv (R := ℝ) i) p = ∑ i, pderiv i p := by
    rw [← Derivation.coeFnAddMonoidHom_apply, map_sum]; /-> ⊢ (∑ x, Derivation.coeFnAddMonoidHom (pderiv x)) p = ∑ i, (pderiv i) p -/ simp
  rw [← e, vortex, map_sum]
  --> ⊢ ∑ x ∈ powersetCard L univ, (∑ i, pderiv i) (∏ i ∈ x, rel i) = 0
  refine sum_eq_zero fun s _ => derivation_prod _ fun i _ => ?_
  --> s : Finset (Fin (n + 2));  x✝¹ : s ∈ powersetCard L univ;  i : Fin (n + 2);  x✝ : i ∈ s
  --> ⊢ (∑ i, pderiv i) (rel i) = 0
  have h : C (n + 2 : ℝ)⁻¹ * C (n + 2 : ℝ) = (1 : Poly (n + 2)) := by
    rw [← C_mul, inv_mul_cancel₀ (by positivity), C_1]
  simp [map_ofNat] at h
  --> h : C (↑n + 2)⁻¹ * (↑n + 2) = 1
  simp [e, rel]; /-> ⊢ 1 - (↑n + 2) * C (↑n + 2)⁻¹ = 0 -/ linear_combination -h

/-- No pair in it has `m > 2`. -/
lemma vortex_pair : D (D (D (vortex n L))) = 0 := by
  simp only [vortex, map_sum]
  --> ⊢ ∑ x ∈ powersetCard L univ, D (D (D (∏ i ∈ x, rel i))) = 0
  refine sum_eq_zero fun s _ => ?_
  --> s : Finset (Fin (n + 2));  x✝ : s ∈ powersetCard L univ  ⊢ D (D (D (∏ i ∈ s, rel i))) = 0
  have e (i : Fin (n + 2)) : D (rel i) = (if i = 0 then 1 else 0) - if i = 1 then 1 else 0 := by
    simp [D, rel, Pi.single_apply]
  rw [← Fintype.prod_ite_mem, Fin.prod_univ_succ, Fin.prod_univ_succ]
  --> ⊢ D (D (D ((if 0 ∈ s then rel 0 else 1) * ((if Fin.succ 0 ∈ s then rel (Fin.succ 0) else 1) * ∏ i, if i.succ.succ ∈ s then rel i.succ.succ else 1)))) = 0
  generalize hq : ∏ i : Fin n, (if i.succ.succ ∈ s then rel i.succ.succ else 1) = q
  --> q : Poly (n + 2);  hq : (∏ i, if i.succ.succ ∈ s then rel i.succ.succ else 1) = q
  --> ⊢ D (D (D ((if 0 ∈ s then rel 0 else 1) * ((if Fin.succ 0 ∈ s then rel (Fin.succ 0) else 1) * q)))) = 0
  have : D q = 0 := hq ▸ prod_induction _ (D · = 0) (by simp +contextual) (by simp) fun i _ => by
    --> i : Fin n;  x✝ : i ∈ univ  ⊢ D (if i.succ.succ ∈ s then rel i.succ.succ else 1) = 0
    split_ifs <;> simp [e, Fin.succ_succ_ne_one]
  split_ifs <;> simp [e, this]

/-- The yrast line for `2 ≤ L ≤ N`. -/
theorem lower_iff_vortex (h2 : 2 ≤ L) (hN : L ≤ n + 2) (c) : Lower n L c ↔ c ≤ 1 - L / (2 * (n + 1)) := by
  refine ⟨fun h => h.le vortex_symmetric vortex_homogeneous (vortex_ne_zero h2 hN) ?_, (lower_pair n L).mono⟩
  --> h : Lower n L c
  --> ⊢ ((fock 1) (P₀ (vortex n L))) (P₀ (vortex n L)) ≤ (1 - ↑L / (2 * (↑n + 1))) * ((fock 1) (vortex n L)) (vortex n L)
  simpa [sum_rule vortex_symmetric vortex_homogeneous, vortex_centre, vortex_pair, sub_mul]
    using (pair (p := vortex n L) vortex_symmetric).2

/-- The exact result. -/
theorem yrast (B : ℝ) : Claim B ↔ B ≤ (13800 : ℕ) / (8 * π) :=
  claim_iff (n := 98) rfl (lower_iff_vortex (by decide) (by decide)) _ (by norm_num [angularMomentum]) B

/-! ## 7. Decimals. The physics is finished: this only evaluates `π`, by Størmer's arctangent formula. -/

def den (j : ℕ) : ℕ := (j.mul (j.succ.mul 16)).add 3
def num (x j : ℕ) : ℕ := (j.mul (4 * (x ^ 3 - x))).add (3 * x ^ 3 - x)

/-- Terms `2j` and `2j + 1` of the series of `arctan (1 / x)`. -/
def term (x j : ℕ) : ℝ := num x j / (den j * (x ^ 4) ^ (j + 1))

def IsSum (x a k : ℕ) (s : ℕ × ℕ) : Prop :=
  0 < s.2 ∧ ∑ j ∈ range k, term x (a + j) = s.1 / (s.2 * (x ^ 4) ^ (a + k))

def join (y : ℕ) (l r : ℕ × ℕ) : ℕ × ℕ :=
  l.rec fun a b => r.rec fun c d => ((a.mul (d.mul y)).add (c.mul b), b.mul d)

def leaf (x a k : ℕ) : ℕ × ℕ :=
  k.rec (0, 1) fun j s => join (x.pow 4) s (num x (a.add j), den (a.add j))

def tree (x k d : ℕ) : ℕ → ℕ × ℕ :=
  d.rec (leaf x · k) fun d f a => join ((x ^ 4) ^ (k * 2 ^ d)) (f a) (f (a.add (k * 2 ^ d)))

lemma IsSum.join {x a k m l r} (hx : 0 < x) (hl : IsSum x a k l) (hr : IsSum x (a + k) m r) :
    IsSum x a (k + m) (join ((x ^ 4) ^ m) l r) := by
  have := hl.1; have := hr.1
  --> this✝ : 0 < l.2;  this : 0 < r.2
  refine ⟨Nat.mul_pos hl.1 hr.1, ?_⟩
  --> ⊢ ∑ j ∈ range (k + m), term x (a + j) = ↑(Yrast.join ((x ^ 4) ^ m) l r).1 / (↑(Yrast.join ((x ^ 4) ^ m) l r).2 * (↑x ^ 4) ^ (a + (k + m)))
  change _ = ((l.1 * (r.2 * _) + r.1 * l.2 : ℕ) : ℝ) / ((l.2 * r.2 : ℕ) * _)
  --> ⊢ ∑ j ∈ range (k + m), term x (a + j) = ↑(l.1 * (r.2 * (x ^ 4) ^ m) + r.1 * l.2) / (↑(l.2 * r.2) * (↑x ^ 4) ^ (a + (k + m)))
  simp only [sum_range_add, ← add_assoc, hl.2, hr.2]
  --> ⊢ ↑l.1 / (↑l.2 * (↑x ^ 4) ^ (a + k)) + ↑r.1 / (↑r.2 * (↑x ^ 4) ^ (a + k + m)) = … / (↑(l.2 * r.2) * (↑x ^ 4) ^ (a + k + m))
  push_cast; field_simp; /-> ⊢ ↑l.1 * ↑r.2 * (↑x ^ 4) ^ (a + k + m) + ↑l.2 * (↑x ^ 4) ^ (a + k) * ↑r.1 = (↑x ^ 4) ^ (a + k) * (↑l.1 * ↑r.2 * (↑x ^ 4) ^ m + ↑l.2 * ↑r.1) -/ ring

lemma isSum_tree {x} (hx : 0 < x) (k d a) : IsSum x a (k * 2 ^ d) (tree x k d a) := by
  induction d generalizing a with
  --> h : ∀ (a : ℕ), IsSum x a (k * 2 ^ d) (tree x k d a)
  --> ⊢ IsSum x a (k * 2 ^ (d + 1)) (tree x k (d + 1) a)
  | succ d h => rw [pow_succ, ← mul_assoc, mul_two]; /-> ⊢ IsSum x a (k * 2 ^ d + k * 2 ^ d) (tree x k (d + 1) a) -/ exact (h a).join hx (h _)
  | zero =>
    --> ⊢ IsSum x a (k * 2 ^ 0) (tree x k 0 a)
    rw [pow_zero, mul_one]
    --> ⊢ IsSum x a k (tree x k 0 a)
    induction k with
    --> ⊢ IsSum x a 0 (tree x 0 0 a)
    | zero => simp [IsSum, tree, leaf]
    | succ k h =>
      --> h : IsSum x a k (tree x k 0 a)  ⊢ IsSum x a (k + 1) (tree x (k + 1) 0 a)
      have := h.join hx (m := 1) (r := (num x (a + k), den (a + k))) ⟨by simp [den], by simp [term]⟩
      --> this : IsSum x a (k + 1) (join ((x ^ 4) ^ 1) (tree x k 0 a) (num x (a + k), den (a + k)))
      rwa [pow_one] at this

def atan (S x k d : ℕ) : ℕ := (tree x k d 0).1 * S / ((tree x k d 0).2 * (x ^ 4) ^ (k * 2 ^ d))

lemma atan_error {S x k d : ℕ} (hx : 2 ≤ x) (h : S ≤ (x ^ 4) ^ (k * 2 ^ d)) :
    |S * Real.arctan (x : ℝ)⁻¹ - atan S x k d| ≤ 3 := by
  have x0 : 0 < x := by omega
  have hr : (x : ℝ)⁻¹ ≤ 2⁻¹ := inv_anti₀ two_pos (mod_cast hx)
  have hs := (isSum_tree x0 k d 0).2
  --> hs : ∑ j ∈ range (k * 2 ^ d), term x (0 + j) = ↑(tree x k d 0).1 / (↑(tree x k d 0).2 * (↑x ^ 4) ^ (0 + k * 2 ^ d))
  rw [atan, ← Nat.floor_div_eq_div (K := ℝ)]
  --> ⊢ |↑S * Real.arctan (↑x)⁻¹ - ↑⌊↑((tree x k d 0).1 * S) / ↑((tree x k d 0).2 * (x ^ 4) ^ (k * 2 ^ d))⌋₊| ≤ 3
  generalize k * 2 ^ d = J at *
  --> J : ℕ;  h : S ≤ (x ^ 4) ^ J
  --> hs : ∑ j ∈ range J, term x (0 + j) = ↑(tree x k d 0).1 / (↑(tree x k d 0).2 * (↑x ^ 4) ^ (0 + J))
  --> ⊢ |↑S * Real.arctan (↑x)⁻¹ - ↑⌊↑((tree x k d 0).1 * S) / ↑((tree x k d 0).2 * (x ^ 4) ^ J)⌋₊| ≤ 3
  simp only [zero_add] at hs
  --> hs : ∑ x_1 ∈ range J, term x x_1 = ↑(tree x k d 0).1 / (↑(tree x k d 0).2 * (↑x ^ 4) ^ J)
  push_cast
  --> ⊢ |↑S * Real.arctan (↑x)⁻¹ - ↑⌊↑(tree x k d 0).1 * ↑S / (↑(tree x k d 0).2 * (↑x ^ 4) ^ J)⌋₊| ≤ 3
  rw [mul_div_right_comm, ← hs]
  --> ⊢ |↑S * Real.arctan (↑x)⁻¹ - ↑⌊(∑ x_1 ∈ range J, term x x_1) * ↑S⌋₊| ≤ 3
  have e J : ∑ i ∈ range (2 * J), (-1) ^ i * (x : ℝ)⁻¹ ^ (2 * i + 1) / ↑(2 * i + 1) =
      ∑ j ∈ range J, term x j := by
    induction J with
    --> h : S ≤ (x ^ 4) ^ J
    --> hs : ∑ x_1 ∈ range J, term x x_1 = ↑(tree x k d 0).1 / (↑(tree x k d 0).2 * (↑x ^ 4) ^ J)
    --> ⊢ ∑ i ∈ range (2 * 0), (-1) ^ i * (↑x)⁻¹ ^ (2 * i + 1) / ↑(2 * i + 1) = ∑ j ∈ range 0, term x j
    | zero => simp
    | succ J ih =>
      --> ih : ∑ i ∈ range (2 * J), (-1) ^ i * (↑x)⁻¹ ^ (2 * i + 1) / ↑(2 * i + 1) = ∑ j ∈ range J, term x j
      --> ⊢ ∑ i ∈ range (2 * (J + 1)), (-1) ^ i * (↑x)⁻¹ ^ (2 * i + 1) / ↑(2 * i + 1) = ∑ j ∈ range (J + 1), term x j
      have : x ≤ x ^ 3 := Nat.le_self_pow (by simp) x
      rw [Nat.mul_succ, sum_range_succ, sum_range_succ, ih, sum_range_succ, add_assoc]
      --> ⊢ ∑ j ∈ range J, term x j + ((-1) ^ (2 * J) * (↑x)⁻¹ ^ (2 * (2 * J) + 1) / ↑(2 * (2 * J) + 1) + (-1) ^ (2 * J + 1) * (↑x)⁻¹ ^ (2 * (2 * J + 1) + 1) / ↑(2 * (2 * J + 1) + 1)) = ∑ x_1 ∈ range J, term x x_1 + term x J
      simp [term, num, den, this, show x ≤ 3 * x ^ 3 by omega, pow_succ (-1 : ℝ) (2 * J)]
      --> ⊢ (↑x ^ (2 * (2 * J) + 1))⁻¹ / (2 * (2 * ↑J) + 1) + -(↑x ^ (2 * (2 * J + 1) + 1))⁻¹ / (2 * (2 * ↑J + 1) + 1) = (↑J * (4 * (↑x ^ 3 - ↑x)) + (3 * ↑x ^ 3 - ↑x)) / ((↑J * ((↑J + 1) * 16) + 3) * (↑x ^ 4) ^ (J + 1))
      field_simp; /-> ⊢ (↑x ^ (2 * (2 * J + 1) + 1) * (2 * (2 * ↑J + 1) + 1) + -(↑x ^ (2 * (2 * J) + 1) * (2 ^ 2 * ↑J + 1))) * (↑J * (↑J + 1) * 16 + 3) * (↑x ^ 4) ^ (J + 1) = ↑x ^ (2 * (2 * J) + 1) * (2 ^ 2 * ↑J + 1) * ↑x ^ (2 * (2 * J + 1) + 1) * (2 * (2 * ↑J + 1) + 1) * ↑x * (↑J * 4 * (↑x ^ 2 - 1) + (↑x ^ 2 * 3 - 1)) -/ ring
  have t := norm_sub_le_of_geometric_bound_of_hasSum (C := (x : ℝ)⁻¹) (r := (x : ℝ)⁻¹ ^ 2)
    (pow_lt_one₀ (by positivity) (by linarith) (by simp)) (fun i => by
      --> i : ℕ  ⊢ ‖(-1) ^ i * (↑x)⁻¹ ^ (2 * i + 1) / ↑(2 * i + 1)‖ ≤ (↑x)⁻¹ * ((↑x)⁻¹ ^ 2) ^ i
      rw [norm_div, Real.norm_natCast]
      --> ⊢ ‖(-1) ^ i * (↑x)⁻¹ ^ (2 * i + 1)‖ / ↑(2 * i + 1) ≤ (↑x)⁻¹ * ((↑x)⁻¹ ^ 2) ^ i
      refine (div_le_self (norm_nonneg _) (by simp)).trans_eq ?_
      --> ⊢ ‖(-1) ^ i * (↑x)⁻¹ ^ (2 * i + 1)‖ = (↑x)⁻¹ * ((↑x)⁻¹ ^ 2) ^ i
      simp; ring) (Real.hasSum_arctan (x := (x : ℝ)⁻¹) (by simp; linarith)) (2 * J)
  --> t : ‖∑ x_1 ∈ range (2 * J), (-1) ^ x_1 * (↑x)⁻¹ ^ (2 * x_1 + 1) / ↑(2 * x_1 + 1) - Real.arctan (↑x)⁻¹‖ ≤ (↑x)⁻¹ * ((↑x)⁻¹ ^ 2) ^ (2 * J) / (1 - (↑x)⁻¹ ^ 2)
  have r2 := pow_le_pow_left₀ (by positivity) hr 2
  --> r2 : (↑x)⁻¹ ^ 2 ≤ 2⁻¹ ^ 2
  rw [e, mul_div_right_comm] at t
  --> t : ‖∑ j ∈ range J, term x j - Real.arctan (↑x)⁻¹‖ ≤ (↑x)⁻¹ / (1 - (↑x)⁻¹ ^ 2) * ((↑x)⁻¹ ^ 2) ^ (2 * J)
  replace t := t.trans (mul_le_of_le_one_left (by positivity) (div_le_one_of_le₀ (by linarith) (by linarith)))
  --> t : ‖∑ j ∈ range J, term x j - Real.arctan (↑x)⁻¹‖ ≤ ((↑x)⁻¹ ^ 2) ^ (2 * J)
  have hS : S * ((x : ℝ)⁻¹ ^ 2) ^ (2 * J) ≤ 1 := by
    rw [← pow_mul, ← mul_assoc, pow_mul, inv_pow, inv_pow]
    --> ⊢ ↑S * ((↑x ^ (2 * 2)) ^ J)⁻¹ ≤ 1
    exact mul_inv_le_one_of_le₀ (mod_cast h) (by positivity)
  have h0 : 0 ≤ (∑ j ∈ range J, term x j) * S := by unfold term; /-> ⊢ 0 ≤ (∑ j ∈ range J, ↑(num x j) / (↑(den j) * (↑x ^ 4) ^ (j + 1))) * ↑S -/ positivity
  have := Nat.floor_le h0
  --> this : ↑⌊(∑ j ∈ range J, term x j) * ↑S⌋₊ ≤ (∑ j ∈ range J, term x j) * ↑S
  have := Nat.lt_floor_add_one ((∑ j ∈ range J, term x j) * S)
  --> this : (∑ j ∈ range J, term x j) * ↑S < ↑⌊(∑ j ∈ range J, term x j) * ↑S⌋₊ + 1
  rw [Real.norm_eq_abs, abs_le] at t
  --> t : -((↑x)⁻¹ ^ 2) ^ (2 * J) ≤ … ∧ ∑ j ∈ range J, term x j - Real.arctan (↑x)⁻¹ ≤ ((↑x)⁻¹ ^ 2) ^ (2 * J)
  have := mul_le_mul_of_nonneg_left t.1 S.cast_nonneg
  --> this : ↑S * -((↑x)⁻¹ ^ 2) ^ (2 * J) ≤ ↑S * (∑ j ∈ range J, term x j - Real.arctan (↑x)⁻¹)
  have := mul_le_mul_of_nonneg_left t.2 S.cast_nonneg
  --> this : ↑S * (∑ j ∈ range J, term x j - Real.arctan (↑x)⁻¹) ≤ ↑S * ((↑x)⁻¹ ^ 2) ^ (2 * J)
  exact abs_le.2 ⟨by linarith, by linarith⟩

open Real in
lemma stormer : π = 176 * arctan 57⁻¹ + 28 * arctan 239⁻¹ - 48 * arctan 682⁻¹ + 96 * arctan 12943⁻¹ := by
  have h (x y z : ℝ) (h : x * y < 1 ∧ (x + y) / (1 - x * y) = z := by norm_num) :
      arctan x + arctan y = arctan z := h.2 ▸ arctan_add h.1
  linarith [four_mul_arctan_inv_5_sub_arctan_inv_239, h 57⁻¹ 12943⁻¹ (4 / 227), h (4 / 227) 57⁻¹ (7 / 199),
    h (3 / 89) 682⁻¹ (7 / 199), h (7 / 199) (3 / 89) (2 / 29), h (2 / 29) 239⁻¹ (3 / 41),
    h (17 / 331) 57⁻¹ (2 / 29), h (3 / 41) (17 / 331) 8⁻¹, h 8⁻¹ (3 / 41) 5⁻¹]

/-- Checks that `lo / 10 ^ e ≤ A / 8π < hi / 10 ^ e`. The other arguments give the numbers of terms. -/
def Encloses (A lo hi e d k₁ k₂ k₃ k₄ : ℕ) : Bool :=
  let S := 10 ^ (e + 30)
  let P := 176 * atan S 57 k₁ d + 28 * atan S 239 k₂ d + 96 * atan S 12943 k₄ d
  let M := 48 * atan S 682 k₃ d
  S.ble ((57 ^ 4) ^ (k₁ * 2 ^ d)) && S.ble ((239 ^ 4) ^ (k₂ * 2 ^ d)) &&
  S.ble ((682 ^ 4) ^ (k₃ * 2 ^ d)) && S.ble ((12943 ^ 4) ^ (k₄ * 2 ^ d)) &&
  (8 * lo * (P + 1044)).ble (A * 10 ^ e * S + 8 * lo * M) &&
  (A * 10 ^ e * S + 8 * hi * (M + 1044) + 1).ble (8 * hi * P)

theorem decimals {A : ℕ} (exact : ∀ B, Claim B ↔ B ≤ A / (8 * π)) {lo hi e : ℕ} (d k₁ k₂ k₃ k₄ : ℕ)
    (h : Encloses A lo hi e d k₁ k₂ k₃ k₄ = true) :
    Facts → Claim (OfScientific.ofScientific lo true e) ∧ ¬Claim (OfScientific.ofScientific hi true e) := by
  simp only [Encloses, Bool.and_eq_true, Nat.ble_eq] at h
  have hS : (0 : ℝ) < (10 ^ (e + 30) : ℕ) := by positivity
  generalize 10 ^ (e + 30) = S at *
  --> S : ℕ
  --> h : ((((S ≤ (57 ^ 4) ^ (k₁ * 2 ^ d) ∧ S ≤ (239 ^ 4) ^ (k₂ * 2 ^ d)) ∧ S ≤ (682 ^ 4) ^ (k₃ * 2 ^ d)) ∧ S ≤ (12943 ^ 4) ^ (k₄ * 2 ^ d)) ∧ 8 * lo * (176 * atan S 57 k₁ d + 28 * atan S 239 k₂ d + 96 * atan S 12943 k₄ d + 1044) ≤ A * 10 ^ e * S + 8 * lo * (48 * atan S 682 k₃ d)) ∧ A * 10 ^ e * S + 8 * hi * (48 * atan S 682 k₃ d + 1044) + 1 ≤ 8 * hi * (176 * atan S 57 k₁ d + 28 * atan S 239 k₂ d + 96 * atan S 12943 k₄ d)
  --> hS : 0 < ↑S
  obtain ⟨⟨⟨⟨⟨h₁, h₂⟩, h₃⟩, h₄⟩, hl⟩, hh⟩ := h
  --> hh : A * 10 ^ e * S + 8 * hi * (48 * atan S 682 k₃ d + 1044) + 1 ≤ 8 * hi * (176 * atan S 57 k₁ d + 28 * atan S 239 k₂ d + 96 * atan S 12943 k₄ d)
  --> hl : 8 * lo * (176 * atan S 57 k₁ d + 28 * atan S 239 k₂ d + 96 * atan S 12943 k₄ d + 1044) ≤ A * 10 ^ e * S + 8 * lo * (48 * atan S 682 k₃ d)
  --> h₄ : S ≤ (12943 ^ 4) ^ (k₄ * 2 ^ d);  h₃ : S ≤ (682 ^ 4) ^ (k₃ * 2 ^ d)
  --> h₁ : S ≤ (57 ^ 4) ^ (k₁ * 2 ^ d);  h₂ : S ≤ (239 ^ 4) ^ (k₂ * 2 ^ d)
  replace h₁ := abs_le.1 (atan_error (by simp) h₁)
  --> h₁ : -3 ≤ ↑S * Real.arctan (↑57)⁻¹ - ↑(atan S 57 k₁ d) ∧ ↑S * Real.arctan (↑57)⁻¹ - ↑(atan S 57 k₁ d) ≤ 3
  replace h₂ := abs_le.1 (atan_error (by simp) h₂)
  --> h₂ : -3 ≤ ↑S * Real.arctan (↑239)⁻¹ - ↑(atan S 239 k₂ d) ∧ ↑S * Real.arctan (↑239)⁻¹ - ↑(atan S 239 k₂ d) ≤ 3
  replace h₃ := abs_le.1 (atan_error (by simp) h₃)
  --> h₃ : -3 ≤ ↑S * Real.arctan (↑682)⁻¹ - ↑(atan S 682 k₃ d) ∧ ↑S * Real.arctan (↑682)⁻¹ - ↑(atan S 682 k₃ d) ≤ 3
  replace h₄ := abs_le.1 (atan_error (by simp) h₄)
  --> h₄ : -3 ≤ ↑S * Real.arctan (↑12943)⁻¹ - ↑(atan S 12943 k₄ d) ∧ ↑S * Real.arctan (↑12943)⁻¹ - ↑(atan S 12943 k₄ d) ≤ 3
  rify at hl hh
  --> hl : 8 * ↑lo * (176 * ↑(atan S 57 k₁ d) + 28 * ↑(atan S 239 k₂ d) + 96 * ↑(atan S 12943 k₄ d) + 1044) ≤ ↑A * 10 ^ e * ↑S + 8 * ↑lo * (48 * ↑(atan S 682 k₃ d))
  --> hh : ↑A * 10 ^ e * ↑S + 8 * ↑hi * (48 * ↑(atan S 682 k₃ d) + 1044) + 1 ≤ 8 * ↑hi * (176 * ↑(atan S 57 k₁ d) + 28 * ↑(atan S 239 k₂ d) + 96 * ↑(atan S 12943 k₄ d))
  push_cast at h₁ h₂ h₃ h₄
  --> h₁ : -3 ≤ ↑S * Real.arctan 57⁻¹ - ↑(atan S 57 k₁ d) ∧ ↑S * Real.arctan 57⁻¹ - ↑(atan S 57 k₁ d) ≤ 3
  --> h₂ : -3 ≤ ↑S * Real.arctan 239⁻¹ - ↑(atan S 239 k₂ d) ∧ ↑S * Real.arctan 239⁻¹ - ↑(atan S 239 k₂ d) ≤ 3
  --> h₃ : -3 ≤ ↑S * Real.arctan 682⁻¹ - ↑(atan S 682 k₃ d) ∧ ↑S * Real.arctan 682⁻¹ - ↑(atan S 682 k₃ d) ≤ 3
  --> h₄ : -3 ≤ ↑S * Real.arctan 12943⁻¹ - ↑(atan S 12943 k₄ d) ∧ ↑S * Real.arctan 12943⁻¹ - ↑(atan S 12943 k₄ d) ≤ 3
  have hπ := congrArg (S * · : ℝ → ℝ) stormer
  --> hπ : ↑S * π = ↑S * (176 * Real.arctan 57⁻¹ + 28 * Real.arctan 239⁻¹ - 48 * Real.arctan 682⁻¹ + 96 * Real.arctan 12943⁻¹)
  set P : ℝ := 176 * atan S 57 k₁ d + 28 * atan S 239 k₂ d + 96 * atan S 12943 k₄ d with hP
  set M : ℝ := 48 * atan S 682 k₃ d with hM
  have a := mul_le_mul_of_nonneg_left (show S * π ≤ P - M + 1044 by linarith) lo.cast_nonneg
  --> a : ↑lo * (↑S * π) ≤ ↑lo * (P - M + 1044)
  have b := mul_le_mul_of_nonneg_left (show P - M - 1044 ≤ S * π by linarith) hi.cast_nonneg
  --> b : ↑hi * (P - M - 1044) ≤ ↑hi * (↑S * π)
  have k (m : ℕ) : (OfScientific.ofScientific m true e : ℝ) = m / 10 ^ e := by
    simp [NNRatCast.ofScientific_eq_ite]
  rw [exact, exact, k, k, not_le, div_le_div_iff₀, div_lt_div_iff₀]
  --> ⊢ Facts → ↑lo * (8 * π) ≤ ↑A * 10 ^ e ∧ ↑A * 10 ^ e < ↑hi * (8 * π)
  · exact fun _ => ⟨le_of_mul_le_mul_right (by linarith) hS, lt_of_mul_lt_mul_right (by linarith) hS.le⟩
  --> ⊢ 0 < 8 * π
  all_goals positivity

end Yrast
end

theorem main : Facts → Claim (549.084553667038908402648983…(999000 characters)) ∧ ¬Claim (549.084553667038908402648983…(999000 characters)) :=
  Yrast.decimals Yrast.yrast 12 35 26 22 15 (by decide +kernel)
```
